# BClF⁺: electron repulsion: bounds proved in Lean

## Problem

I want rigorous lower and upper bounds on the electrons' repulsion energy in the ground state of the ion BClF⁺ (SMILES F[B+]Cl) with one F–B bond stretched to about 2.5 times its length. That is the mean of 1/rᵢⱼ summed over the pairs of electrons, in hartree. The Hamiltonian is the nonrelativistic Coulomb one, with fixed point nuclei, whose positions the Lean file below gives in bohr. If the lowest level is degenerate, I want the least value over its real wave functions.

## Result

The exact value is between 0 and 453.115.

## The claim in Lean 4

```lean
import Mathlib

open MeasureTheory

abbrev Space := EuclideanSpace ℝ (Fin 3)

/-- `N` quantum particles: their masses, their potential energy, and a condition on their wave function. -/
structure Particles (N : ℕ) where
  mass : Fin N → ℝ
  potential : (Fin N → Space) → ℝ
  Allowed : ((Fin N → Space) → ℝ) → Prop

def Particles.IsState {N : ℕ} (S : Particles N) (ψ : (Fin N → Space) → ℝ) : Prop :=
  ContDiff ℝ (⊤ : ℕ∞) ψ ∧ HasCompactSupport ψ ∧ S.Allowed ψ ∧ ∫ x, ψ x ^ 2 = 1

noncomputable def kinetic {N : ℕ} (mass : Fin N → ℝ) (ψ : (Fin N → Space) → ℝ)
    (x : Fin N → Space) : ℝ :=
  ∑ i, ∑ k, fderiv ℝ ψ x (Pi.single i (EuclideanSpace.single k 1)) ^ 2 / (2 * mass i)

noncomputable def Particles.energy {N : ℕ} (S : Particles N) (ψ : (Fin N → Space) → ℝ) : ℝ :=
  ∫ x, (kinetic S.mass ψ x + S.potential x * ψ x ^ 2)

noncomputable def Particles.groundEnergy {N : ℕ} (S : Particles N) : ℝ :=
  sInf (S.energy '' {ψ | S.IsState ψ})

/-- The Pauli principle for electrons, of which the first `up` have spin up and the rest spin down. -/
def Pauli {N : ℕ} (up : ℕ) (ψ : (Fin N → Space) → ℝ) : Prop :=
  ∀ i j : Fin N, i ≠ j → (i.val < up ↔ j.val < up) → ∀ x, ψ (x ∘ Equiv.swap i j) = -ψ x

/-- The Coulomb energy of electrons at `x`, among nuclei given as (charge, position). -/
noncomputable def coulomb {N : ℕ} (nuclei : List (ℝ × Space)) (x : Fin N → Space) : ℝ :=
  ∑ i, ((∑ j ∈ Finset.Iio i, 1 / ‖x i - x j‖) - (nuclei.map fun n => n.1 / ‖x i - n.2‖).sum)

/-- The Coulomb repulsion of the nuclei, with each pair counted once. -/
noncomputable def nuclearRepulsion : List (ℝ × Space) → ℝ
  | [] => 0
  | n :: rest => (rest.map fun m => n.1 * m.1 / ‖n.2 - m.2‖).sum + nuclearRepulsion rest

/-- `N` electrons, `up` of them with spin up, among fixed nuclei. -/
noncomputable def molecule (N up : ℕ) (nuclei : List (ℝ × Space)) : Particles N where
  mass _ := 1
  potential x := coulomb nuclei x + nuclearRepulsion nuclei
  Allowed := Pauli up

/-- The same particles, with a further condition on their wave function. -/
def Particles.restrict {N : ℕ} (S : Particles N) (P : ((Fin N → Space) → ℝ) → Prop) : Particles N :=
  { S with Allowed := fun ψ => S.Allowed ψ ∧ P ψ }

/-- The same particles, with `V` added to their potential energy. -/
def Particles.perturb {N : ℕ} (S : Particles N) (V : (Fin N → Space) → ℝ) : Particles N :=
  { S with potential := fun x => S.potential x + V x }

/-- The energy levels, by the min-max principle. They are counted from 0, with multiplicity. -/
noncomputable def Particles.level {N : ℕ} (S : Particles N) (k : ℕ) : ℝ :=
  sInf {E | ∃ ψ : Fin (k + 1) → (Fin N → Space) → ℝ, ∀ c : Fin (k + 1) → ℝ, ∑ a, c a ^ 2 = 1 →
    S.IsState (∑ a, c a • ψ a) ∧ S.energy (∑ a, c a • ψ a) ≤ E}

noncomputable def mean {N : ℕ} (f ψ : (Fin N → Space) → ℝ) : ℝ :=
  ∫ x, f x * ψ x ^ 2

/-- The value of `A` in the ground state, or its least value if there are several: the lower limit of
`A ψ` as the energy of `ψ` tends to the lowest. -/
noncomputable def Particles.groundValue {N : ℕ} (S : Particles N) (A : ((Fin N → Space) → ℝ) → ℝ) : ℝ :=
  sSup {a | ∃ ε > 0, ∀ ψ, S.IsState ψ → S.energy ψ ≤ S.groundEnergy + ε → a ≤ A ψ}

/-- The sum of `g` of the distance over the pairs of electrons, with each pair counted once. -/
noncomputable def pairSum {N : ℕ} (g : ℝ → ℝ) (x : Fin N → Space) : ℝ :=
  ∑ i, ∑ j ∈ Finset.Iio i, g ‖x i - x j‖

noncomputable def nuclei : List (ℝ × Space) :=
  [(9, !₂[0, 0, -5.768]), (5, !₂[0, 0, 0.104]), (17, !₂[0, 0, 3.023])]

noncomputable def quantity : ℝ :=
  (molecule 30 15 nuclei).groundValue (mean (pairSum fun r => 1 / r))

def Claim (bound : ℝ) : Prop :=
  bound ≤ quantity
```

## Numerical facts

These assertions were checked in ball arithmetic. The proof assumes them, as the proposition `Facts` about exact real numbers, with their definitions in the namespace `Numerics`. A body of `...` stands for an array in the certificate.

```python
# Left out here: 63 repetitive lines, which define qm_gauss_derivative, qm_gauss_coefficient, qm_boys_down, qm_hermite_coulomb, qm_expansion, qm_product, qm_overlap, qm_slopes, qm_triple, ex.

def XX(i: Nat, k: Nat) -> Real: ...
def CC(i: Nat, k: Nat) -> Real: ...
assert all(0 < ex(i) for i in range(66))
@table(66,66,3)
def KK(i: Nat,j: Nat,k: Nat) -> Real:
    return qm_product(ex(i),XX(i,k),0,ex(j),XX(j,k),0,0)
@table(66,66,3)
def PC(i: Nat,j: Nat,k: Nat) -> Real:
    return (ex(i)*XX(i,k)+ex(j)*XX(j,k))/(ex(i)+ex(j))
def ov(i: Nat,j: Nat,k: Nat) -> Real:
    return qm_overlap(ex(i),XX(i,k),0,ex(j),XX(j,k),0)
def sl(i: Nat,j: Nat,k: Nat) -> Real:
    return qm_slopes(ex(i),XX(i,k),0,ex(j),XX(j,k),0)
@table(66,66)
def SS(i: Nat,j: Nat) -> Real:
    return ov(i,j,0)*ov(i,j,1)*ov(i,j,2)
@table(66,66)
def K3(i: Nat,j: Nat) -> Real:
    return KK(i,j,0)*KK(i,j,1)*KK(i,j,2)
def nu(i: Nat,j: Nat,z: Real) -> Real:
    return 2*pi/(ex(i)+ex(j))*K3(i,j)*boys(0,(ex(i)+ex(j))*(PC(i,j,0)**2+PC(i,j,1)**2+(PC(i,j,2)-z)**2))
def HH(i: Nat,j: Nat) -> Real:
    return (sl(i,j,0)*ov(i,j,1)*ov(i,j,2)+ov(i,j,0)*sl(i,j,1)*ov(i,j,2)+ov(i,j,0)*ov(i,j,1)*sl(i,j,2))/2-9*nu(i,j,-5.768)-5*nu(i,j,0.104)-17*nu(i,j,3.023)
def GG(i: Nat,j: Nat,k: Nat,l: Nat) -> Real:
    p=ex(i)+ex(j)
    q=ex(k)+ex(l)
    return 2*pi**2*sqrt(pi/(p+q))/(p*q)*K3(i,j)*K3(k,l)*boys(0,p*q/(p+q)*((PC(i,j,0)-PC(k,l,0))**2+(PC(i,j,1)-PC(k,l,1))**2+(PC(i,j,2)-PC(k,l,2))**2))
@table(15,15)
def WW(i: Nat,j: Nat) -> Real:
    return sum(CC(j,p)*sum(SS(p,q)*CC(i,q) for q in range(66)) for p in range(66))-sum(WW(k,j)*WW(k,i)/WW(k,k) for k in range(i))
@table(15,66)
def UU(i: Nat,p: Nat) -> Real:
    return (CC(i,p)-sum(WW(k,i)/sqrt(WW(k,k))*UU(k,p) for k in range(i)))/sqrt(WW(i,i))
@table(66,66)
def DD(p: Nat,q: Nat) -> Real:
    return sum(UU(i,p)*UU(i,q) for i in range(15))
assert all(0<WW(i,i) for i in range(15))
assert sum((DD(p,q)+DD(p,q))*HH(p,q) for p in range(66) for q in range(66))+sum(((DD(p,q)+DD(p,q))*(DD(r,s)+DD(r,s))-DD(p,s)*DD(q,r)-DD(p,s)*DD(q,r))*GG(p,q,r,s) for p in range(66) for q in range(66) for r in range(66) for s in range(66))/2 < -636.761

def ang(k: Real,s: Real,z: Real) -> Real:
    return min(pi/2,max(0,k*(z-s)))
def sA(z: Real) -> Real:
    return sin(ang(0.6658,0.12,z))**2
def sB(z: Real) -> Real:
    return sin(ang(0.27,-5.7271,z))**2
def ds(l: Real,u: Real,c: Real) -> Real:
    return max(0.01,max(l-c,c-u))
def cell(l: Real,u: Real) -> Real:
    return 9*(sB(u)/ds(l,u,-5.768))+5*((1-sB(l)+sB(u)*sA(u))/ds(l,u,0.104))+17*((1-sB(l)*sA(l))/ds(l,u,3.023))+(40.5-0.7762*30.375)*(1-sB(l))+25/8*sB(u)+(289/18-25/8)*(sB(u)*sA(u))+(0.6658**2+0.27**2)/2
assert all(cell(real(i)/50000-20,(real(i)+1)/50000-20)<20.2175 for i in range(2000000))
```

The certificate's arrays, by value or by size: ex: 66; XX: 66 × 3; CC: 15 × 66.

## Proof

Comments that start with `-->` or `/->` are Lean's own output: what is new in the first goal and its hypotheses before the next tactic, apart from very long entries. In them, … is a subterm that hasn't changed since that goal or hypothesis was last shown.

```lean
-- Left out here: 1339 repetitive declarations (Config, unit, unitOf, …, Facts).
section
section
open QM Numerics
noncomputable def VV (y:Space) : ℝ := -(nuclei.map fun n => n.1 / ‖y-n.2‖).sum
lemma VVe : VV = fun y => (-9)*(1/‖y- !₂[0,0,-5.768]‖)+(-5)*(1/‖y- !₂[0,0,0.104]‖)+(-17)*(1/‖y- !₂[0,0,3.023]‖) := by
  ext y; simp [VV,nuclei]; /-> y : Space  ⊢ -(17 / ‖y - !₂[0, 0, 3.023]‖) + -(5 / ‖y - !₂[0, 0, 0.104]‖) + -(9 / ‖y - !₂[0, 0, -5.768]‖) = -(9 * ‖y - !₂[0, 0, -5.768]‖⁻¹) + -(5 * ‖y - !₂[0, 0, 0.104]‖⁻¹) + -(17 * ‖y - !₂[0, 0, 3.023]‖⁻¹) -/ ring
@[fun_prop] lemma VVw : Weight VV := by rw [VVe]; /-> ⊢ Weight fun y => -9 * (1 / ‖y - !₂[0, 0, -5.768]‖) + -5 * (1 / ‖y - !₂[0, 0, 0.104]‖) + -17 * (1 / ‖y - !₂[0, 0, 3.023]‖) -/ fun_prop
noncomputable def bb (i:ℕ) := gto (ex i) !₂[XX i 0,XX i 1,XX i 2] (fun _=>0)
lemma upperE (h:Up.Facts) : (molecule 30 15 nuclei).groundEnergy < nuclearRepulsion nuclei + (-636.761) := by
  obtain ⟨h1,h2,h3⟩ := h
  --> h1 : ∀ i < 66, 0 < ex i;  h2 : ∀ i < 15, 0 < WW i i
  --> h3 : ∑ p ∈ Finset.range 66, ∑ q ∈ Finset.range 66, (DD p q + DD p q) * HH p q + (∑ p ∈ Finset.range 66, ∑ q ∈ Finset.range 66, ∑ r ∈ Finset.range 66, ∑ s ∈ Finset.range 66, ((DD p q + DD p q) * (DD r s + DD r s) - DD p s * DD q r - DD p s * DD q r) * GG p q r s) / 2 < -636.761 ∧ True
  have tb : ∀ i<66, Trial (bb i) := fun i hi => by
    --> i : ℕ;  hi : i < 66  ⊢ Trial (bb i)
    have := h1 i hi
    --> this : 0 < ex i
    unfold bb; /-> ⊢ Trial (gto (ex i) !₂[XX i 0, XX i 1, XX i 2] fun x => 0) -/ fun_prop (disch := assumption)
  have pp := fun i hi j hj => add_pos (h1 i hi) (h1 j hj)
  --> pp : ∀ i < 66, ∀ j < 66, 0 < ex i + ex j
  have o : Orbitals 15 (combine 66 bb UU) := orbitals_of_gramSchmidt tb SS CC WW
    (fun i hi j hj => by unfold bb; rw [gto_overlap (pp i hi j hj),Fin.prod_univ_three]; /-> i : ℕ;  hi : i < 66;  j : ℕ;  hj : j < 66  ⊢ qm_overlap (ex i) (!₂[XX i 0, XX i 1, XX i 2].ofLp 0) 0 (ex j) (!₂[XX j 0, XX j 1, XX j 2].ofLp 0) 0 * qm_overlap (ex i) (!₂[XX i 0, XX i 1, XX i 2].ofLp 1) 0 (ex j) (!₂[XX j 0, XX j 1, XX j 2].ofLp 1) 0 * qm_overlap (ex i) (!₂[XX i 0, XX i 1, XX i 2].ofLp 2) 0 (ex j) (!₂[XX j 0, XX j 1, XX j 2].ofLp 2) 0 = SS i j -/ rfl)
    (fun j _ i _ => by rw [WW]; try simp only [← Finset.sum_range (fun k=>WW k j*WW k i/WW k k)])
    (fun i p => by rw [UU]) h2
  have a : ∀ i<66, ∀ j<66, form₁ VV (bb i) (bb j) = HH i j := by
    intro i hi j hj
    --> i : ℕ;  hi : i < 66;  j : ℕ;  hj : j < 66
    have ti := tb i hi
    --> ti : Trial (bb i)
    have tj := tb j hj
    --> tj : Trial (bb j)
    have n (z:ℝ) : ∫ x:Space, 1/‖x- !₂[0,0,z]‖*(bb i x*bb j x) = nu i j z := by
      unfold bb; rw [gto_coulomb (pp i hi j hj)]
      --> ⊢ (2 * Real.pi / (ex i + ex j) * hermiteSum (ex i) !₂[XX i 0, XX i 1, XX i 2] (fun x => 0) (ex j) !₂[XX j 0, XX j 1, XX j 2] (fun x => 0) fun t => hermiteCoulomb 0 (ex i + ex j) t (productCentre (ex i) !₂[XX i 0, XX i 1, XX i 2] (ex j) !₂[XX j 0, XX j 1, XX j 2] - !₂[0, 0, z])) = nu i j z
      simp [hermiteSum,hermiteCoulomb_zero,productCentre,nu,K3,KK,PC,mul_assoc]
    rw [form₁_eq VVw ti tj,VVe]
    --> ⊢ ∑ k, (∫ (x : Space), pd (unit k) (bb i) x * pd (unit k) (bb j) x) / 2 + ∫ (x : Space), (fun y => -9 * (1 / ‖y - !₂[0, 0, -5.768]‖) + -5 * (1 / ‖y - !₂[0, 0, 0.104]‖) + -17 * (1 / ‖y - !₂[0, 0, 3.023]‖)) x * (bb i x * bb j x) = HH i j
    simp only [add_mul,mul_assoc]
    --> ⊢ … + ∫ (x : Space), -9 * (1 / ‖x - !₂[0, 0, -5.768]‖ * (bb i x * bb j x)) + -5 * (1 / ‖x - !₂[0, 0, 0.104]‖ * (bb i x * bb j x)) + -17 * (1 / ‖x - !₂[0, 0, 3.023]‖ * (bb i x * bb j x)) = HH i j
    rw [integral_add (by fun_prop) (by fun_prop),integral_add (by fun_prop) (by fun_prop)]
    --> ⊢ … + (((∫ (a : Space), -9 * (1 / ‖a - !₂[0, 0, -5.768]‖ * (bb i a * bb j a))) + ∫ (a : Space), -5 * (1 / ‖a - !₂[0, 0, 0.104]‖ * (bb i a * bb j a))) + ∫ (a : Space), -17 * (1 / ‖a - !₂[0, 0, 3.023]‖ * (bb i a * bb j a))) = HH i j
    simp only [integral_const_mul,n]
    --> ⊢ … + (-9 * nu i j (-5.768) + -5 * nu i j 0.104 + -17 * nu i j 3.023) = HH i j
    simp only [bb,gto_slopes (pp i hi j hj),Fin.sum_univ_three,Fin.prod_univ_three]
    simp [HH,sl,ov]; ring
  have b : ∀ i<66, ∀ j<66, ∀ k<66, ∀ l<66, ∫ y, ∫ z, (bb i*bb j) y*(bb k*bb l) z/‖y-z‖ = GG i j k l := by
    intro i hi j hj k hk l hl
    --> i : ℕ;  hi : i < 66;  j : ℕ;  hj : j < 66;  k : ℕ;  hk : k < 66;  l : ℕ;  hl : l < 66
    simp only [bb,Pi.mul_apply]
    --> ⊢ ∫ (y : Space) (z : Space), gto (ex i) !₂[XX i 0, XX i 1, XX i 2] (fun x => 0) y * gto (ex j) !₂[XX j 0, XX j 1, XX j 2] (fun x => 0) y * (gto (ex k) !₂[XX k 0, XX k 1, XX k 2] (fun x => 0) z * gto (ex l) !₂[XX l 0, XX l 1, XX l 2] (fun x => 0) z) / ‖y - z‖ = GG i j k l
    rw [gto_repulsion (pp i hi j hj) (pp k hk l hl)]
    simp [hermiteSum,hermiteCoulomb_zero,productCentre,GG,K3,KK,PC,mul_assoc]
  have d := (elements_molecule 30 15 nuclei).density (P:=DD) (Q:=DD) tb o o rfl (fun _ _=>rfl) (fun _ _=>rfl)
  obtain ⟨t,p,n⟩ := occupy_spec (N:=30) o o rfl
  --> t : Trial (occupy 30 15 (combine 66 bb UU) (combine 66 bb UU))
  --> p : Pauli 15 (occupy 30 15 (combine 66 bb UU) (combine 66 bb UU))
  --> n : ∫ (x : Config 30), occupy 30 15 (combine 66 bb UU) (combine 66 bb UU) x ^ 2 = 1
  apply (regular_molecule 30 15 nuclei).groundEnergy_lt (Smoothable.admits (smoothable_pauli 15) t p)
  --> ⊢ (molecule 30 15 nuclei).energy (occupy 30 15 (combine 66 bb UU) (combine 66 bb UU)) < (nuclearRepulsion nuclei + -636.761) * ∫ (x : Config 30), occupy 30 15 (combine 66 bb UU) (combine 66 bb UU) x ^ 2
  rw [n,mul_one,←form_self,d,add_assoc,add_lt_add_iff_left]
  --> ⊢ ∑ p ∈ Finset.range 66, ∑ q ∈ Finset.range 66, (DD p q + DD p q) * form₁ (fun y => -(List.map (fun n => n.1 / ‖y - n.2‖) nuclei).sum) (bb p) (bb q) + (∑ p ∈ Finset.range 66, ∑ q ∈ Finset.range 66, ∑ r ∈ Finset.range 66, ∑ s ∈ Finset.range 66, ((DD p q + DD p q) * (DD r s + DD r s) - DD p s * DD q r - DD p s * DD q r) * ∫ (y : Space) (z : Space), (bb p * bb q) y * (bb r * bb s) z / ‖y - z‖) / 2 < -636.761
  refine lt_of_eq_of_lt (congrArg₂ (fun a b:ℝ=>a+b/2) ?_ ?_) h3.1
  --> ⊢ … = ∑ p ∈ Finset.range 66, ∑ q ∈ Finset.range 66, (DD p q + DD p q) * HH p q
  · iterate 2 refine Finset.sum_congr rfl fun _ h => ?_; rw [Finset.mem_range] at h
    --> x✝¹ : ℕ;  h✝ : x✝¹ < 66;  x✝ : ℕ;  h : x✝ < 66
    --> ⊢ (DD x✝¹ x✝ + DD x✝¹ x✝) * form₁ … (bb x✝¹) (bb x✝) = (DD x✝¹ x✝ + DD x✝¹ x✝) * HH x✝¹ x✝
    apply congrArg; /-> ⊢ form₁ (fun y => -(List.map (fun n => n.1 / ‖y - n.2‖) nuclei).sum) (bb x✝¹) (bb x✝) = HH x✝¹ x✝ -/ apply a <;> assumption
  --> ⊢ ∑ p ∈ Finset.range 66, … = ∑ p ∈ Finset.range 66, ∑ q ∈ Finset.range 66, ∑ r ∈ Finset.range 66, ∑ s ∈ Finset.range 66, ((DD p q + DD p q) * (DD r s + DD r s) - DD p s * DD q r - DD p s * DD q r) * GG p q r s
  · iterate 4 refine Finset.sum_congr rfl fun _ h => ?_; rw [Finset.mem_range] at h
    --> x✝³ : ℕ;  h✝² : x✝³ < 66;  x✝² : ℕ;  h✝¹ : x✝² < 66;  x✝¹ : ℕ;  h✝ : x✝¹ < 66;  x✝ : ℕ;  h : x✝ < 66
    --> ⊢ ((DD x✝³ x✝² + DD x✝³ x✝²) * (DD x✝¹ x✝ + DD x✝¹ x✝) - DD x✝³ x✝ * DD x✝² x✝¹ - DD x✝³ x✝ * DD x✝² x✝¹) * ∫ (y : Space) (z : Space), (bb x✝³ * bb x✝²) y * (bb x✝¹ * bb x✝) z / ‖y - z‖ = ((DD x✝³ x✝² + DD x✝³ x✝²) * (DD x✝¹ x✝ + DD x✝¹ x✝) - DD x✝³ x✝ * DD x✝² x✝¹ - DD x✝³ x✝ * DD x✝² x✝¹) * GG x✝³ x✝² x✝¹ x✝
    apply congrArg; /-> ⊢ ∫ (y : Space) (z : Space), (bb x✝³ * bb x✝²) y * (bb x✝¹ * bb x✝) z / ‖y - z‖ = GG x✝³ x✝² x✝¹ x✝ -/ apply b <;> assumption
end
end

-- Module Lo
def Lo.Facts : Prop :=
  (∀ «i» : ℕ, «i» < (2000000 : ℕ) → ((Numerics.«cell» ((((Nat.cast «i» : ℝ)) / (50000 : ℝ)) - (20 : ℝ)) (((((Nat.cast «i» : ℝ)) + (1 : ℝ)) / (50000 : ℝ)) - (20 : ℝ))) < (20.2175 : ℝ))) ∧
  True
section
noncomputable section
open QM Numerics Real
lemma ang0 (k s z:ℝ) : 0≤ang k s z := by unfold ang; /-> ⊢ 0 ≤ min (π / 2) (max 0 (k * (z - s))) -/ positivity
lemma angm (k s:ℝ) (hk:0≤k) : Monotone fun z=>sin (ang k s z)^2 := by
  intro x y h
  --> x y : ℝ;  h : x ≤ y  ⊢ (fun z => sin (ang k s z) ^ 2) x ≤ (fun z => sin (ang k s z) ^ 2) y
  have a := ang0 k s x
  --> a : 0 ≤ ang k s x
  have b : ang k s x≤ang k s y := by unfold ang; /-> ⊢ min (π / 2) (max 0 (k * (x - s))) ≤ min (π / 2) (max 0 (k * (y - s))) -/ gcongr
  have c : ang k s y≤π/2 := min_le_left _ _
  exact pow_le_pow_left₀ (sin_nonneg_of_nonneg_of_le_pi a (by linarith)) (sin_le_sin_of_le_of_le_pi_div_two (by linarith) c b) 2
lemma angl (k s z:ℝ) (h:k*(z-s)≤0) : sin (ang k s z)^2=0 := by
  rw [ang,max_eq_left h,min_eq_right (by positivity)]; /-> ⊢ sin 0 ^ 2 = 0 -/ simp
lemma angr (k s z:ℝ) (h:1.5708≤k*(z-s)) : sin (ang k s z)^2=1 := by
  rw [ang,min_eq_left (le_max_of_le_right (by linarith [pi_lt_d4]))]; /-> ⊢ sin (π / 2) ^ 2 = 1 -/ simp
lemma angg (k s:ℝ) (x:Space) : gradSq (fun y=>ang k s (y 2)) x ≤ k^2 := by
  have a : LipschitzWith ‖k‖₊ fun y:Space=>k*(y 2-s) := .of_dist_le_mul fun x y=>by
    --> y : Space  ⊢ dist (k * (x.ofLp 2 - s)) (k * (y.ofLp 2 - s)) ≤ ↑‖k‖₊ * dist x y
    rw [dist_eq_norm,←mul_sub,sub_sub_sub_cancel_right,norm_mul,dist_eq_norm]
    --> ⊢ ‖k‖ * ‖x.ofLp 2 - y.ofLp 2‖ ≤ ↑‖k‖₊ * ‖x - y‖
    exact mul_le_mul_of_nonneg_left (PiLp.norm_apply_le (x-y) 2) (norm_nonneg k)
  have b := pow_le_pow_left₀ (norm_nonneg _) (norm_fderiv_le_of_lipschitz ℝ (x₀:=x) ((a.const_max 0).const_min (π/2))) 2
  --> b : ‖fderiv ℝ (fun x => min (π / 2) (max 0 (k * (x.ofLp 2 - s)))) x‖ ^ 2 ≤ ↑‖k‖₊ ^ 2
  rw [(EuclideanSpace.basisFun (Fin 3) ℝ).norm_dual] at b
  --> b : ∑ i, (fderiv ℝ … x) ((EuclideanSpace.basisFun (Fin 3) ℝ) i) ^ 2 ≤ ↑‖k‖₊ ^ 2
  simpa [gradSq,pd,QM.unit,ang] using b
lemma dv (x:Space) (l u c w W:ℝ) (hl:l≤x 2) (hu:x 2≤u) (h0:0≤w) (h:w≤W)
    (hz:c-0.01≤x 2 → x 2≤c+0.01 → w=0) : w/‖x- !₂[0,0,c]‖≤W/ds l u c := by
  have p : 0<ds l u c := by unfold ds; /-> ⊢ 0 < max 1e-2 (max (l - c) (c - u)) -/ positivity
  have n : |x 2-c|≤‖x- !₂[0,0,c]‖ := PiLp.norm_apply_le (x- !₂[0,0,c]) 2
  obtain ⟨n1,n2⟩ := abs_le.1 n
  --> n1 : -‖x - !₂[0, 0, c]‖ ≤ x.ofLp 2 - c;  n2 : x.ofLp 2 - c ≤ ‖x - !₂[0, 0, c]‖
  rcases le_total ‖x- !₂[0,0,c]‖ 0.01 with k|k
  --> k : ‖x - !₂[0, 0, c]‖ ≤ 1e-2
  · rw [hz (by linarith) (by linarith),zero_div]; /-> ⊢ 0 ≤ W / ds l u c -/ exact div_nonneg (h0.trans h) p.le
  --> k : 1e-2 ≤ ‖x - !₂[0, 0, c]‖
  · exact div_le_div₀ (h0.trans h) h p (max_le k (max_le (by linarith) (by linarith)))
lemma cover (h:Lo.Facts) (z:ℝ) : ∃ l u,l≤z ∧ z≤u ∧ cell l u<20.2175 := by
  have d (c:ℝ) (h:14≤z-c ∨ 14≤c-z) : 1/ds z z c≤1/14 :=
    one_div_le_one_div_of_le (by norm_num) (le_max_of_le_right (le_max_iff.2 h))
  rcases le_or_gt z (-20) with a|a
  --> a : z ≤ -20
  · refine ⟨z,z,le_rfl,le_rfl,?_⟩
    --> ⊢ cell z z < 20.2175
    rw [cell,show sB z=0 from angl _ _ _ (by linarith)]
    --> ⊢ 9 * (0 / ds z z (-5.768)) + 5 * ((1 - 0 + 0 * sA z) / ds z z 0.104) + 17 * ((1 - 0 * sA z) / ds z z 3.023) + (40.5 - 0.7762 * 30.375) * (1 - 0) + 25 / 8 * 0 + (289 / 18 - 25 / 8) * (0 * sA z) + (0.6658 ^ 2 + 0.27 ^ 2) / 2 < 20.2175
    simp only [zero_mul,sub_zero,add_zero,zero_div]
    --> ⊢ 9 * 0 + 5 * (1 / ds z z 0.104) + 17 * (1 / ds z z 3.023) + (40.5 - 0.7762 * 30.375) * 1 + 25 / 8 * 0 + (289 / 18 - 25 / 8) * 0 + (0.6658 ^ 2 + 0.27 ^ 2) / 2 < 20.2175
    linarith [d 0.104 (.inr (by linarith)),d 3.023 (.inr (by linarith))]
  --> a : -20 < z
  rcases le_or_gt 20 z with b|b
  --> b : 20 ≤ z
  · refine ⟨z,z,le_rfl,le_rfl,?_⟩
    --> ⊢ cell z z < 20.2175
    rw [cell,show sB z=1 from angr _ _ _ (by linarith),show sA z=1 from angr _ _ _ (by linarith)]
    --> ⊢ 9 * (1 / ds z z (-5.768)) + 5 * ((1 - 1 + 1 * 1) / ds z z 0.104) + 17 * ((1 - 1 * 1) / ds z z 3.023) + (40.5 - 0.7762 * 30.375) * (1 - 1) + 25 / 8 * 1 + (289 / 18 - 25 / 8) * (1 * 1) + (0.6658 ^ 2 + 0.27 ^ 2) / 2 < 20.2175
    simp only [mul_one,sub_self,zero_add,zero_div]
    --> ⊢ 9 * (1 / ds z z (-5.768)) + 5 * (1 / ds z z 0.104) + 17 * 0 + (40.5 - 0.7762 * 30.375) * 0 + 25 / 8 + (289 / 18 - 25 / 8) + (0.6658 ^ 2 + 0.27 ^ 2) / 2 < 20.2175
    linarith [d 0.104 (.inl (by linarith)),d (-5.768) (.inl (by linarith))]
  --> b : z < 20
  have p : 0≤(z+20)*50000 := by linarith
  refine ⟨_,_,?_,?_,h.1 ⌊(z+20)*50000⌋₊ ((Nat.floor_lt p).2 (by push_cast; /-> ⊢ (z + 20) * 50000 < 2000000 -/ linarith))⟩
  --> ⊢ ↑⌊(z + 20) * 50000⌋₊ / 50000 - 20 ≤ z
  · linarith [Nat.floor_le p]
  --> ⊢ z ≤ (↑⌊(z + 20) * 50000⌋₊ + 1) / 50000 - 20
  · linarith [Nat.lt_floor_add_one ((z+20)*50000)]
def aA (x:Space) := ang 0.6658 0.12 (x 2)
def aB (x:Space) := ang 0.27 (-5.7271) (x 2)
@[fun_prop] lemma tA : Tempered aA := by unfold aA ang; /-> ⊢ Tempered fun x => min (π / 2) (max 0 (0.6658 * (x.ofLp 2 - 0.12))) -/ fun_prop
@[fun_prop] lemma tB : Tempered aB := by unfold aB ang; /-> ⊢ Tempered fun x => min (π / 2) (max 0 (0.27 * (x.ofLp 2 - -5.7271))) -/ fun_prop
def ch : Fin 3→Space→ℝ := ![fun x=>cos (aB x),fun x=>sin (aB x)*cos (aA x),fun x=>sin (aB x)*sin (aA x)]
@[fun_prop] lemma tch (a) : Tempered (ch a) := by fin_cases a <;> simp [ch] <;> fun_prop
lemma ch1 (x) : ∑ a,ch a x^2=1 := by simp [Fin.sum_univ_three,ch,mul_pow,cos_sq']; /-> ⊢ 1 - sin (aB x) ^ 2 + sin (aB x) ^ 2 * (1 - sin (aA x) ^ 2) + sin (aB x) ^ 2 * sin (aA x) ^ 2 = 1 -/ ring
lemma chg : ∀ᵐ x, ∑ a,gradSq (ch a) x/2 ≤ (0.6658^2+0.27^2)/2 := by
  filter_upwards [tA.ae_differentiableAt,tB.ae_differentiableAt] with x a b
  --> x : Space;  a : DifferentiableAt ℝ aA x;  b : DifferentiableAt ℝ aB x
  have e (v) : ∑ i,pd v (ch i) x^2 ≤ pd v aA x^2+pd v aB x^2 := by
    simp only [Fin.sum_univ_three,ch,Matrix.cons_val]
    --> ⊢ pd v (fun x => cos (aB x)) x ^ 2 + pd v (fun x => sin (aB x) * cos (aA x)) x ^ 2 + pd v (fun x => sin (aB x) * sin (aA x)) x ^ 2 ≤ pd v aA x ^ 2 + pd v aB x ^ 2
    rw [pd_mul b.sin a.cos,pd_mul b.sin a.sin,pd_comp (hasDerivAt_sin _) a,pd_comp (hasDerivAt_sin _) b,pd_comp (hasDerivAt_cos _) a,pd_comp (hasDerivAt_cos _) b]
    --> ⊢ (-sin (aB x) * pd v aB x) ^ 2 + (cos (aB x) * pd v aB x * cos (aA x) + sin (aB x) * (-sin (aA x) * pd v aA x)) ^ 2 + (cos (aB x) * pd v aB x * sin (aA x) + sin (aB x) * (cos (aA x) * pd v aA x)) ^ 2 ≤ pd v aA x ^ 2 + pd v aB x ^ 2
    have := mul_le_mul_of_nonneg_left (sin_sq_le_one (aB x)) (sq_nonneg (pd v aA x))
    --> this : pd v aA x ^ 2 * sin (aB x) ^ 2 ≤ pd v aA x ^ 2 * 1
    ring_nf; simp only [cos_sq']; /-> ⊢ sin (aB x) ^ 2 * pd v aB x ^ 2 + sin (aB x) ^ 2 * (1 - sin (aA x) ^ 2) * pd v aA x ^ 2 + sin (aB x) ^ 2 * sin (aA x) ^ 2 * pd v aA x ^ 2 + pd v aB x ^ 2 * (1 - sin (aB x) ^ 2) * (1 - sin (aA x) ^ 2) + pd v aB x ^ 2 * (1 - sin (aB x) ^ 2) * sin (aA x) ^ 2 ≤ pd v aB x ^ 2 + pd v aA x ^ 2 -/ linarith
  have p : gradSq aA x≤_ := angg _ _ x
  --> p : gradSq aA x ≤ 0.6658 ^ 2
  have q : gradSq aB x≤_ := angg _ _ x
  --> q : gradSq aB x ≤ 0.27 ^ 2
  simp only [gradSq,Fin.sum_univ_three] at *
  --> e : ∀ (v : Space), pd v (ch 0) x ^ 2 + pd v (ch 1) x ^ 2 + pd v (ch 2) x ^ 2 ≤ pd v aA x ^ 2 + pd v aB x ^ 2
  --> p : pd (unit 0) aA x ^ 2 + pd (unit 1) aA x ^ 2 + pd (unit 2) aA x ^ 2 ≤ 0.6658 ^ 2
  --> q : pd (unit 0) aB x ^ 2 + pd (unit 1) aB x ^ 2 + pd (unit 2) aB x ^ 2 ≤ 0.27 ^ 2
  --> ⊢ (pd (unit 0) (ch 0) x ^ 2 + pd (unit 1) (ch 0) x ^ 2 + pd (unit 2) (ch 0) x ^ 2) / 2 + (pd (unit 0) (ch 1) x ^ 2 + pd (unit 1) (ch 1) x ^ 2 + pd (unit 2) (ch 1) x ^ 2) / 2 + (pd (unit 0) (ch 2) x ^ 2 + pd (unit 1) (ch 2) x ^ 2 + pd (unit 2) (ch 2) x ^ 2) / 2 ≤ (0.6658 ^ 2 + 0.27 ^ 2) / 2
  linarith [e (QM.unit 0),e (QM.unit 1),e (QM.unit 2)]
def zZ : Fin 3→ℝ := ![9,5,17]
def tT : Fin 3→ℝ := ![0.7762,1,1]
def nN : Fin 3→ℕ := ![1,1,2]
def rR : Fin 3→Space := ![!₂[0,0,-5.768],!₂[0,0,0.104],!₂[0,0,3.023]]
def lL (a) := tT a*bohrLevel (zZ a) (nN a)+(1-tT a)*bohrLevel (zZ a) 0
lemma zp (a) : 0<zZ a := by fin_cases a <;> norm_num [zZ]
lemma tp (a) : 0≤tT a ∧ 0≤1-tT a := by fin_cases a <;> norm_num [tT]
lemma ptw (h:Lo.Facts) (x) : ∑ a,ch a x^2*(-zZ a/‖x-rR a‖-lL a)+(0.6658^2+0.27^2)/2≤VV x+20.2175 := by
  obtain ⟨l,u,hl,hu,c⟩ := cover h (x 2)
  --> l u : ℝ;  hl : l ≤ x.ofLp 2;  hu : x.ofLp 2 ≤ u;  c : cell l u < 20.2175
  have A : Monotone sA := angm _ _ (by norm_num)
  have B : Monotone sB := angm _ _ (by norm_num)
  have a0 (z) : 0≤ sA z := sq_nonneg _
  have b0 (z) : 0≤ sB z := sq_nonneg _
  have C : Monotone fun z=>sB z*sA z := B.mul A b0 a0
  have a1 : sA (x 2)≤1 := sin_sq_le_one _
  have b1 : sB (x 2)≤1 := sin_sq_le_one _
  have p := dv x l u (-5.768) _ _ hl hu (b0 _) (B hu) (fun _ _=>angl _ _ _ (by linarith))
  --> p : sB (x.ofLp 2) / ‖x - !₂[0, 0, -5.768]‖ ≤ sB u / ds l u (-5.768)
  have q := dv x l u 0.104 (1-sB (x 2)+sB (x 2)*sA (x 2)) _ hl hu (by nlinarith [a0 (x 2),b0 (x 2)]) (add_le_add (sub_le_sub_left (B hl) 1) (C hu)) (fun _ _=>by
    --> x✝¹ : 0.104 - 1e-2 ≤ x.ofLp 2;  x✝ : x.ofLp 2 ≤ 0.104 + 1e-2
    --> ⊢ 1 - sB (x.ofLp 2) + sB (x.ofLp 2) * sA (x.ofLp 2) = 0
    rw [show sB (x 2)=1 from angr _ _ _ (by linarith),show sA (x 2)=0 from angl _ _ _ (by linarith)]; /-> ⊢ 1 - 1 + 1 * 0 = 0 -/ simp)
  --> q : (1 - sB (x.ofLp 2) + sB (x.ofLp 2) * sA (x.ofLp 2)) / ‖x - !₂[0, 0, 0.104]‖ ≤ (1 - sB l + (fun z => sB z * sA z) u) / ds l u 0.104
  have r := dv x l u 3.023 (1-sB (x 2)*sA (x 2)) _ hl hu (by nlinarith [a0 (x 2)]) (sub_le_sub_left (C hl) 1) (fun _ _=>by
    --> x✝¹ : 3.023 - 1e-2 ≤ x.ofLp 2;  x✝ : x.ofLp 2 ≤ 3.023 + 1e-2  ⊢ 1 - sB (x.ofLp 2) * sA (x.ofLp 2) = 0
    rw [show sB (x 2)=1 from angr _ _ _ (by linarith),show sA (x 2)=1 from angr _ _ _ (by linarith)]; /-> ⊢ 1 - 1 * 1 = 0 -/ simp)
  --> r : (1 - sB (x.ofLp 2) * sA (x.ofLp 2)) / ‖x - !₂[0, 0, 3.023]‖ ≤ (1 - (fun z => sB z * sA z) l) / ds l u 3.023
  have ea : sin (aA x)^2=sA (x 2) := rfl
  have eb : sin (aB x)^2=sB (x 2) := rfl
  simp only [Fin.sum_univ_three,ch,lL,zZ,rR,tT,nN,Matrix.cons_val,mul_pow,cos_sq',ea,eb,VVe,bohrLevel]
  unfold cell at c
  --> c : 9 * (sB u / ds l u (-5.768)) + 5 * ((1 - sB l + sB u * sA u) / ds l u 0.104) + 17 * ((1 - sB l * sA l) / ds l u 3.023) + (40.5 - 0.7762 * 30.375) * (1 - sB l) + 25 / 8 * sB u + (289 / 18 - 25 / 8) * (sB u * sA u) + (0.6658 ^ 2 + 0.27 ^ 2) / 2 < 20.2175
  --> ⊢ (long)
  have := C hu
  --> this : (fun z => sB z * sA z) (x.ofLp 2) ≤ (fun z => sB z * sA z) u  ⊢ (long)
  beta_reduce at this q r
  --> q : … ≤ (1 - sB l + sB u * sA u) / ds l u 0.104
  --> r : (1 - sB (x.ofLp 2) * sA (x.ofLp 2)) / ‖x - !₂[0, 0, 3.023]‖ ≤ (1 - sB l * sA l) / ds l u 3.023
  --> this : sB (x.ofLp 2) * sA (x.ofLp 2) ≤ sB u * sA u  ⊢ (long)
  push_cast
  linear_combination c.le+9*p+5*q+17*r+(40.5-0.7762*30.375)*B hl+25/8*B hu+(289/18-25/8)*this
lemma hyd {Z:ℝ} {f:Space→ℝ} (hZ:0<Z) (c:Space) (n:ℕ) (hf:Trial f) :
    bohrLevel Z n*(∫ x,f x^2)-∑ q∈hydrogenShells n,(bohrLevel Z n-bohrLevel Z (q.2.2+q.1))*(∫ x,hydrogenState Z q (x-c)*f x)^2 ≤ form₁ (fun x=> -Z/‖x-c‖) f f := by
  exact hf.le_form₁ (u:=fun q x=>hydrogenState Z q (x-c)) (by fun_prop) (fun q hq=>by have := trial_hydrogenState hZ hq; fun_prop) (fun u hu=>hydrogen_shells hZ c n hu)
def wW (a:Fin 3) (q:ℕ×ℤ×ℕ) := tT a*(bohrLevel (zZ a) (nN a)-bohrLevel (zZ a) (q.2.2+q.1))
def fF (a q) (x:Space) := hydrogenState (zZ a) q (x-rR a)*ch a x
lemma oneb (h:Lo.Facts) (u:Space→ℝ) (hu:Test u) : -20.2175*∫ x,u x^2 ≤ form₁ VV u u+∑ a,∑ q∈hydrogenShells (nN a),wW a q*(∫ x,fF a q x*u x)^2 := by
  have tu := hu.trial
  --> tu : Trial u
  have k (a) : ∫ x,(VV x-(-zZ a/‖x-rR a‖-lL a))*(ch a x*u x)^2 ≤ form₁ VV (fun x=>ch a x*u x) (fun x=>ch a x*u x)+∑ q∈hydrogenShells (nN a),wW a q*(∫ x,fF a q x*u x)^2 := by
    have g (f:Space→ℝ) (t:Trial f) : ∫ x,(VV x-(-zZ a/‖x-rR a‖-lL a))*f x^2 ≤ form₁ VV f f+∑ q∈hydrogenShells (nN a),wW a q*(∫ x,hydrogenState (zZ a) q (x-rR a)*f x)^2 := by
      have p := mul_le_mul_of_nonneg_left (hyd (zp a) (rR a) (nN a) t) (tp a).1
      --> p : tT a * ((bohrLevel (zZ a) (nN a) * ∫ (x : Space), f x ^ 2) - ∑ q ∈ hydrogenShells (nN a), (bohrLevel (zZ a) (nN a) - bohrLevel (zZ a) (q.2.2 + q.1)) * (∫ (x : Space), hydrogenState (zZ a) q (x - rR a) * f x) ^ 2) ≤ tT a * form₁ (fun x => -zZ a / ‖x - rR a‖) f f
      have q := mul_le_mul_of_nonneg_left (hyd (zp a) (rR a) 0 t) (tp a).2
      --> q : (1 - tT a) * ((bohrLevel (zZ a) 0 * ∫ (x : Space), f x ^ 2) - ∑ q ∈ hydrogenShells 0, (bohrLevel (zZ a) 0 - bohrLevel (zZ a) (q.2.2 + q.1)) * (∫ (x : Space), hydrogenState (zZ a) q (x - rR a) * f x) ^ 2) ≤ (1 - tT a) * form₁ (fun x => -zZ a / ‖x - rR a‖) f f
      rw [sum_hydrogenShells,Finset.sum_range_zero] at q
      --> q : (1 - tT a) * (… - 0) ≤ …
      rw [form₁_self (by fun_prop) t] at p q ⊢
      --> p : … ≤ tT a * ((∫ (x : Space), gradSq f x) / 2 + ∫ (x : Space), -zZ a / ‖x - rR a‖ * f x ^ 2)
      --> q : … ≤ (1 - tT a) * ((∫ (x : Space), gradSq f x) / 2 + ∫ (x : Space), -zZ a / ‖x - rR a‖ * f x ^ 2)
      --> ⊢ … ≤ ((∫ (x : Space), gradSq f x) / 2 + ∫ (x : Space), VV x * f x ^ 2) + …
      conv_lhs => simp only [sub_mul]
      --> ⊢ ∫ (x : Space), VV x * f x ^ 2 - (-zZ a / ‖x - rR a‖ * f x ^ 2 - lL a * f x ^ 2) ≤ …
      rw [integral_sub (by fun_prop) (by fun_prop),integral_sub (by fun_prop) (by fun_prop),integral_const_mul]
      --> ⊢ (∫ (a : Space), VV a * f a ^ 2) - ((∫ (a_1 : Space), -zZ a / ‖a_1 - rR a‖ * f a_1 ^ 2) - lL a * ∫ (a : Space), f a ^ 2) ≤ …
      simp only [wW,lL,mul_assoc,←Finset.mul_sum]
      --> ⊢ (∫ (a : Space), VV a * f a ^ 2) - (… - (tT a * bohrLevel (zZ a) (nN a) + (1 - tT a) * bohrLevel (zZ a) 0) * ∫ (a : Space), f a ^ 2) ≤ … + tT a * ∑ i ∈ hydrogenShells (nN a), (bohrLevel (zZ a) (nN a) - bohrLevel (zZ a) (i.2.2 + i.1)) * (∫ (x : Space), hydrogenState (zZ a) i (x - rR a) * f x) ^ 2
      linarith
    simpa only [fF,mul_assoc] using g (fun x=>ch a x*u x) (by fun_prop)
  have s := Finset.sum_le_sum (s:=.univ) fun a _=>k a
  --> s : ∑ i, ∫ (x : Space), (VV x - (-zZ i / ‖x - rR i‖ - lL i)) * (ch i x * u x) ^ 2 ≤ ∑ i, ((form₁ VV (fun x => ch i x * u x) fun x => ch i x * u x) + ∑ q ∈ hydrogenShells (nN i), wW i q * (∫ (x : Space), fF i q x * u x) ^ 2)
  have w : Weight fun x=>VV x+∑ a,gradSq (ch a) x/2 := by unfold gradSq; /-> ⊢ Weight fun x => VV x + ∑ a, (∑ k, pd (unit k) (ch a) x ^ 2) / 2 -/ fun_prop
  rw [Finset.sum_add_distrib,ims_form₁ VVw _ (fun a _=>tch a) ch1 tu,form₁_self w tu,←integral_finsetSum _ (fun a _=>by fun_prop)] at s
  --> s : ∫ (a : Space), ∑ i, (VV a - (-zZ i / ‖a - rR i‖ - lL i)) * (ch i a * u a) ^ 2 ≤ ((∫ (x : Space), gradSq u x) / 2 + ∫ (x : Space), (VV x + ∑ a, gradSq (ch a) x / 2) * u x ^ 2) + ∑ x, ∑ q ∈ hydrogenShells (nN x), wW x q * (∫ (x_1 : Space), fF x q x_1 * u x_1) ^ 2
  have j : ∫ x,(VV x+∑ a,gradSq (ch a) x/2)*u x^2 ≤ ∫ x,((∑ a,(VV x-(-zZ a/‖x-rR a‖-lL a))*(ch a x*u x)^2)+VV x*u x^2+20.2175*u x^2) := by
    apply integral_mono_ae (by unfold gradSq; fun_prop) (by fun_prop)
    --> ⊢ (fun x => …) ≤ᵐ[volume] fun x => …
    filter_upwards [chg] with x g
    --> x : Space;  g : ∑ a, gradSq (ch a) x / 2 ≤ (0.6658 ^ 2 + 0.27 ^ 2) / 2
    --> ⊢ (VV x + ∑ a, gradSq (ch a) x / 2) * u x ^ 2 ≤ ∑ a, (VV x - (-zZ a / ‖x - rR a‖ - lL a)) * (ch a x * u x) ^ 2 + VV x * u x ^ 2 + 20.2175 * u x ^ 2
    have p := ptw h x
    --> p : ∑ a, ch a x ^ 2 * (-zZ a / ‖x - rR a‖ - lL a) + (0.6658 ^ 2 + 0.27 ^ 2) / 2 ≤ VV x + 20.2175
    have c := ch1 x
    --> c : ∑ a, ch a x ^ 2 = 1
    simp only [Fin.sum_univ_three] at g p c ⊢
    --> g : gradSq (ch 0) x / 2 + gradSq (ch 1) x / 2 + gradSq (ch 2) x / 2 ≤ (0.6658 ^ 2 + 0.27 ^ 2) / 2
    --> p : ch 0 x ^ 2 * (-zZ 0 / ‖x - rR 0‖ - lL 0) + ch 1 x ^ 2 * (-zZ 1 / ‖x - rR 1‖ - lL 1) + ch 2 x ^ 2 * (-zZ 2 / ‖x - rR 2‖ - lL 2) + (0.6658 ^ 2 + 0.27 ^ 2) / 2 ≤ VV x + 20.2175
    --> c : ch 0 x ^ 2 + ch 1 x ^ 2 + ch 2 x ^ 2 = 1
    --> ⊢ (VV x + (gradSq (ch 0) x / 2 + gradSq (ch 1) x / 2 + gradSq (ch 2) x / 2)) * u x ^ 2 ≤ (VV x - (-zZ 0 / ‖x - rR 0‖ - lL 0)) * (ch 0 x * u x) ^ 2 + (VV x - (-zZ 1 / ‖x - rR 1‖ - lL 1)) * (ch 1 x * u x) ^ 2 + (VV x - (-zZ 2 / ‖x - rR 2‖ - lL 2)) * (ch 2 x * u x) ^ 2 + VV x * u x ^ 2 + 20.2175 * u x ^ 2
    linear_combination u x^2*g+u x^2*p-VV x*u x^2*c
  rw [integral_add (by fun_prop) (by fun_prop),integral_add (by fun_prop) (by fun_prop),integral_const_mul] at j
  --> j : … ≤ ((∫ (a : Space), ∑ a_1, (VV a - (-zZ a_1 / ‖a - rR a_1‖ - lL a_1)) * (ch a_1 a * u a) ^ 2) + ∫ (a : Space), VV a * u a ^ 2) + 20.2175 * ∫ (a : Space), u a ^ 2
  rw [form₁_self VVw tu]; /-> ⊢ -20.2175 * ∫ (x : Space), u x ^ 2 ≤ ((∫ (x : Space), gradSq u x) / 2 + ∫ (x : Space), VV x * u x ^ 2) + … -/ linarith
end
end

-- Module Main
theorem Facts.Up (h : _root_.Facts) : Up.Facts :=
  ⟨h.1, h.2.1, h.2.2.1, trivial⟩
theorem Facts.Lo (h : _root_.Facts) : Lo.Facts :=
  ⟨h.2.2.2.1, trivial⟩
section
open QM
lemma many (h:Lo.Facts) (ψ) (hs:(molecule 30 15 nuclei).IsState ψ) : mean (pairSum fun r=>1/r) ψ+nuclearRepulsion nuclei+(-636.761)-453.114≤(molecule 30 15 nuclei).energy ψ := by
  have t : Test ψ := ⟨hs.1,hs.2.1⟩
  have n := hs.2.2.2
  --> n : ∫ (x : Fin 30 → Space), ψ x ^ 2 = 1
  let I := Finset.univ.sigma fun a=>hydrogenShells (nN a)
  have w : ∀ a∈I,0≤wW a.1 a.2 := fun a ha=>by
    --> a : (_ : Fin 3) × ℕ × ℤ × ℕ;  ha : a ∈ I  ⊢ 0 ≤ wW a.fst a.snd
    have q := (Finset.mem_filter.1 (Finset.mem_sigma.1 ha).2).2.2.le
    --> q : a.snd.2.2 + a.snd.1 ≤ nN a.fst
    have := zp a.1
    --> this : 0 < zZ a.fst
    refine mul_nonneg (tp _).1 (sub_nonneg.2 ?_)
    --> ⊢ bohrLevel (zZ a.fst) (a.snd.2.2 + a.snd.1) ≤ bohrLevel (zZ a.fst) (nN a.fst)
    unfold bohrLevel; /-> ⊢ -(zZ a.fst / (↑(a.snd.2.2 + a.snd.1) + 1)) ^ 2 / 2 ≤ -(zZ a.fst / (↑(nN a.fst) + 1)) ^ 2 / 2 -/ gcongr
  have f : ∀ a∈I,Rapid (fF a.1 a.2) ∧ ∫ x,fF a.1 a.2 x^2≤1 := by
    rintro ⟨a,q⟩ ha
    --> a : Fin 3;  q : ℕ × ℤ × ℕ;  ha : ⟨a, q⟩ ∈ I
    --> ⊢ Rapid (fF ⟨a, q⟩.fst ⟨a, q⟩.snd) ∧ ∫ (x : Space), fF ⟨a, q⟩.fst ⟨a, q⟩.snd x ^ 2 ≤ 1
    have m : q∈hydrogenShells (nN a) := (Finset.mem_sigma.1 ha).2
    have t := trial_hydrogenState (zp a) m
    --> t : Trial (hydrogenState (zZ a) q)
    have o := hydrogenState_orthonormal (zp a) m m
    --> o : ∫ (x : Space), hydrogenState (zZ a) q x * hydrogenState (zZ a) q x = if q = q then 1 else 0
    rw [if_pos rfl,←integral_sub_right_eq_self _ (rR a)] at o
    --> o : ∫ (x : Space), hydrogenState (zZ a) q (x - rR a) * hydrogenState (zZ a) q (x - rR a) ∂volume = 1
    unfold fF; dsimp only
    --> ⊢ (Rapid fun x => hydrogenState (zZ a) q (x - rR a) * ch a x) ∧ ∫ (x : Space), (hydrogenState (zZ a) q (x - rR a) * ch a x) ^ 2 ≤ 1
    refine ⟨by fun_prop,le_of_le_of_eq (integral_mono (by fun_prop) (by fun_prop) fun x=>?_) o⟩
    --> x : Space  ⊢ … ≤ hydrogenState (zZ a) q (x - rR a) * hydrogenState (zZ a) q (x - rR a)
    have c := (Finset.single_le_sum (fun a _=>sq_nonneg (ch a x)) (Finset.mem_univ a)).trans_eq (ch1 x)
    --> c : ch a x ^ 2 ≤ 1
    linear_combination hydrogenState (zZ a) q (x-rR a)^2*c
  have k (s) := filling_squares (up:=15) (e:= -20.2175) s (by norm_num) hs.2.2.1 t VVw (fun a ha=>(f a ha).1) w (fun u hu=>by rw [Finset.sum_sigma]; /-> s : ℕ;  u : Space → ℝ;  hu : Test u  ⊢ -20.2175 * ∫ (y : Space), u y ^ 2 ≤ form₁ VV u u + ∑ a, ∑ s ∈ hydrogenShells (nN a), wW ⟨a, s⟩.fst ⟨a, s⟩.snd * (∫ (y : Space), fF ⟨a, s⟩.fst ⟨a, s⟩.snd y * u y) ^ 2 -/ exact oneb h u hu)
  --> k : ∀ (s : ℕ), (↑(spinCount 30 15 s) * -20.2175 - ∑ a ∈ I, wW a.fst a.snd * ∫ (y : Space), fF a.fst a.snd y ^ 2) * ∫ (x : Config 30), ψ x ^ 2 ≤ ∑ i with spin 15 i = s, ((∫ (x : Config 30), gradSqOf i ψ x) / 2 + ∫ (x : Config 30), VV (x i) * ψ x ^ 2)
  have s := add_spins (k 0) (k 1)
  --> s : ((↑(spinCount 30 15 0) * -20.2175 - ∑ a ∈ I, wW a.fst a.snd * ∫ (y : Space), fF a.fst a.snd y ^ 2) * ∫ (x : Config 30), ψ x ^ 2) + (↑(spinCount 30 15 1) * -20.2175 - ∑ a ∈ I, wW a.fst a.snd * ∫ (y : Space), fF a.fst a.snd y ^ 2) * ∫ (x : Config 30), ψ x ^ 2 ≤ ∑ i, ((∫ (x : Config 30), gradSqOf i ψ x) / 2 + ∫ (x : Config 30), VV (x i) * ψ x ^ 2)
  have b := Finset.sum_le_sum fun a ha=>mul_le_of_le_one_right (w a ha) (f a ha).2
  --> b : ∑ i ∈ I, wW i.fst i.snd * ∫ (x : Space), fF i.fst i.snd x ^ 2 ≤ ∑ i ∈ I, wW i.fst i.snd
  have c : ∑ a∈I,wW a.1 a.2≤241.674307 := by
    rw [Finset.sum_sigma]
    --> ⊢ ∑ a, ∑ s ∈ hydrogenShells (nN a), wW ⟨a, s⟩.fst ⟨a, s⟩.snd ≤ 241.674307
    simp only [Fin.sum_univ_three,sum_hydrogenShells,wW,nN,tT,zZ,Matrix.cons_val]
    --> ⊢ ∑ x ∈ Finset.range 1, ∑ x_1 ∈ Finset.range (2 * x + 1), ∑ x_2 ∈ Finset.range (1 - x), 0.7762 * (bohrLevel 9 1 - bohrLevel 9 (x_2 + x)) + ∑ x ∈ Finset.range 1, ∑ x_1 ∈ Finset.range (2 * x + 1), ∑ x_2 ∈ Finset.range (1 - x), 1 * (bohrLevel 5 1 - bohrLevel 5 (x_2 + x)) + ∑ x ∈ Finset.range 2, ∑ x_1 ∈ Finset.range (2 * x + 1), ∑ x_2 ∈ Finset.range (2 - x), 1 * (bohrLevel 17 2 - bohrLevel 17 (x_2 + x)) ≤ 241.674307
    norm_num [Finset.sum_range_succ,bohrLevel]
  have e (x) : (molecule 30 15 nuclei).potential x=pairSum (fun r=>1/r) x+∑ i,VV (x i)+nuclearRepulsion nuclei := by
    simp only [molecule,coulomb,pairSum,VV,sub_eq_add_neg,Finset.sum_add_distrib]
  rw [energy_eq (regular_molecule _ _ _).weight t.trial]
  --> ⊢ … ≤ ∑ i, (∫ (x : Config 30), gradSqOf i ψ x) / (2 * (molecule 30 15 nuclei).mass i) + ∫ (x : Fin 30 → Space), (molecule 30 15 nuclei).potential x * ψ x ^ 2
  simp only [e,add_mul,Finset.sum_mul]
  --> ⊢ … ≤ … + ∫ (x : Fin 30 → Space), pairSum (fun r => 1 / r) x * ψ x ^ 2 + ∑ i, VV (x i) * ψ x ^ 2 + nuclearRepulsion nuclei * ψ x ^ 2
  have : Weight (pairSum (N:=30) fun r=>1/r) := by unfold pairSum; /-> ⊢ Weight fun x => ∑ i, ∑ j < i, (fun r => 1 / r) ‖x i - x j‖ -/ fun_prop
  have v (i:Fin 30) : Integrable fun x=>VV (x i)*ψ x^2 := by rw [VVe]; /-> ⊢ Integrable (fun x => (fun y => -9 * (1 / ‖y - !₂[0, 0, -5.768]‖) + -5 * (1 / ‖y - !₂[0, 0, 0.104]‖) + -17 * (1 / ‖y - !₂[0, 0, 3.023]‖)) (x i) * ψ x ^ 2) volume -/ fun_prop
  have v' := integrable_finsetSum Finset.univ fun i _=>v i
  --> v' : Integrable (fun a => ∑ i, VV (a i) * ψ a ^ 2) volume
  rw [integral_add (Integrable.fun_add (by fun_prop) v') (by fun_prop),integral_add (by fun_prop) v',integral_const_mul,integral_finsetSum _ fun i _=>v i,n]
  --> ⊢ … ≤ … + (((∫ (a : Fin 30 → Space), pairSum (fun r => 1 / r) a * ψ a ^ 2) + ∑ i, ∫ (a : Fin 30 → Space), VV (a i) * ψ a ^ 2) + nuclearRepulsion nuclei * 1)
  rw [n,Finset.sum_add_distrib,show spinCount 30 15 0=15 from rfl,show spinCount 30 15 1=15 from rfl] at s
  --> s : (↑15 * -20.2175 - …) * 1 + (↑15 * -20.2175 - …) * 1 ≤ ∑ x, (∫ (x_1 : Config 30), gradSqOf x ψ x_1) / 2 + ∑ x, ∫ (x_1 : Config 30), VV (x_1 x) * ψ x_1 ^ 2
  simp only [molecule,mul_one,mean]
  --> ⊢ (∫ (x : Fin 30 → Space), pairSum (fun r => 1 / r) x * ψ x ^ 2) + nuclearRepulsion nuclei + -636.761 - 453.114 ≤ ∑ x, (∫ (x_1 : Config 30), gradSqOf x ψ x_1) / 2 + (((∫ (x : Fin 30 → Space), pairSum (fun r => 1 / r) x * ψ x ^ 2) + …) + nuclearRepulsion nuclei)
  push_cast at s
  --> s : (15 * -20.2175 - …) * 1 + (15 * -20.2175 - …) * 1 ≤ …
  linarith
theorem main : Facts → Claim (0) ∧ ¬Claim (453.115) := fun h => by
  --> ⊢ Claim 0 ∧ ¬Claim 453.115
  have k : quantity∈Set.Icc 0 453.114 := (regular_molecule 30 15 nuclei).groundValue_mem (by
    --> ⊢ ∀ᶠ (ψ : Config 30 → ℝ) in nearGround (molecule 30 15 nuclei), mean (pairSum fun r => 1 / r) ψ ∈ Set.Icc 0 453.114
    filter_upwards [nearGround_state (upperE h.Up)] with ψ p
    --> ψ : Config 30 → ℝ
    --> p : (molecule 30 15 nuclei).IsState ψ ∧ (molecule 30 15 nuclei).energy ψ < nuclearRepulsion nuclei + -636.761
    exact ⟨integral_nonneg fun x=>by unfold pairSum; positivity,by linarith [many h.Lo ψ p.1,p.2]⟩)
  exact ⟨k.1,by unfold Claim; /-> ⊢ ¬453.115 ≤ quantity -/ linarith [k.2]⟩
end
```
